# PO: electron repulsion: bounds proved in Lean

## Problem

I want rigorous lower and upper bounds on the electrons' repulsion energy in the ground state of PO with its nuclei 2.838 bohr apart. That is the mean of 1/rᵢⱼ summed over the pairs of electrons, in hartree. The Hamiltonian is the nonrelativistic Coulomb one, with fixed point nuclei, whose positions the Lean file below gives in bohr. If the lowest level is degenerate, I want the least value over its real wave functions.

## Result

The exact value is between 0 and 349.5567.

## The claim in Lean 4

```lean
import Mathlib

open MeasureTheory

abbrev Space := EuclideanSpace ℝ (Fin 3)

/-- `N` quantum particles: their masses, their potential energy, and a condition on their wave function. -/
structure Particles (N : ℕ) where
  mass : Fin N → ℝ
  potential : (Fin N → Space) → ℝ
  Allowed : ((Fin N → Space) → ℝ) → Prop

def Particles.IsState {N : ℕ} (S : Particles N) (ψ : (Fin N → Space) → ℝ) : Prop :=
  ContDiff ℝ (⊤ : ℕ∞) ψ ∧ HasCompactSupport ψ ∧ S.Allowed ψ ∧ ∫ x, ψ x ^ 2 = 1

noncomputable def kinetic {N : ℕ} (mass : Fin N → ℝ) (ψ : (Fin N → Space) → ℝ)
    (x : Fin N → Space) : ℝ :=
  ∑ i, ∑ k, fderiv ℝ ψ x (Pi.single i (EuclideanSpace.single k 1)) ^ 2 / (2 * mass i)

noncomputable def Particles.energy {N : ℕ} (S : Particles N) (ψ : (Fin N → Space) → ℝ) : ℝ :=
  ∫ x, (kinetic S.mass ψ x + S.potential x * ψ x ^ 2)

noncomputable def Particles.groundEnergy {N : ℕ} (S : Particles N) : ℝ :=
  sInf (S.energy '' {ψ | S.IsState ψ})

/-- The Pauli principle for electrons, of which the first `up` have spin up and the rest spin down. -/
def Pauli {N : ℕ} (up : ℕ) (ψ : (Fin N → Space) → ℝ) : Prop :=
  ∀ i j : Fin N, i ≠ j → (i.val < up ↔ j.val < up) → ∀ x, ψ (x ∘ Equiv.swap i j) = -ψ x

/-- The Coulomb energy of electrons at `x`, among nuclei given as (charge, position). -/
noncomputable def coulomb {N : ℕ} (nuclei : List (ℝ × Space)) (x : Fin N → Space) : ℝ :=
  ∑ i, ((∑ j ∈ Finset.Iio i, 1 / ‖x i - x j‖) - (nuclei.map fun n => n.1 / ‖x i - n.2‖).sum)

/-- The Coulomb repulsion of the nuclei, with each pair counted once. -/
noncomputable def nuclearRepulsion : List (ℝ × Space) → ℝ
  | [] => 0
  | n :: rest => (rest.map fun m => n.1 * m.1 / ‖n.2 - m.2‖).sum + nuclearRepulsion rest

/-- `N` electrons, `up` of them with spin up, among fixed nuclei. -/
noncomputable def molecule (N up : ℕ) (nuclei : List (ℝ × Space)) : Particles N where
  mass _ := 1
  potential x := coulomb nuclei x + nuclearRepulsion nuclei
  Allowed := Pauli up

/-- The same particles, with a further condition on their wave function. -/
def Particles.restrict {N : ℕ} (S : Particles N) (P : ((Fin N → Space) → ℝ) → Prop) : Particles N :=
  { S with Allowed := fun ψ => S.Allowed ψ ∧ P ψ }

/-- The same particles, with `V` added to their potential energy. -/
def Particles.perturb {N : ℕ} (S : Particles N) (V : (Fin N → Space) → ℝ) : Particles N :=
  { S with potential := fun x => S.potential x + V x }

/-- The energy levels, by the min-max principle. They are counted from 0, with multiplicity. -/
noncomputable def Particles.level {N : ℕ} (S : Particles N) (k : ℕ) : ℝ :=
  sInf {E | ∃ ψ : Fin (k + 1) → (Fin N → Space) → ℝ, ∀ c : Fin (k + 1) → ℝ, ∑ a, c a ^ 2 = 1 →
    S.IsState (∑ a, c a • ψ a) ∧ S.energy (∑ a, c a • ψ a) ≤ E}

noncomputable def mean {N : ℕ} (f ψ : (Fin N → Space) → ℝ) : ℝ :=
  ∫ x, f x * ψ x ^ 2

/-- The value of `A` in the ground state, or its least value if there are several: the lower limit of
`A ψ` as the energy of `ψ` tends to the lowest. -/
noncomputable def Particles.groundValue {N : ℕ} (S : Particles N) (A : ((Fin N → Space) → ℝ) → ℝ) : ℝ :=
  sSup {a | ∃ ε > 0, ∀ ψ, S.IsState ψ → S.energy ψ ≤ S.groundEnergy + ε → a ≤ A ψ}

/-- The sum of `g` of the distance over the pairs of electrons, with each pair counted once. -/
noncomputable def pairSum {N : ℕ} (g : ℝ → ℝ) (x : Fin N → Space) : ℝ :=
  ∑ i, ∑ j ∈ Finset.Iio i, g ‖x i - x j‖

noncomputable def nuclei : List (ℝ × Space) :=
  [(15, !₂[0, 0, -0.987]), (8, !₂[0, 0, 1.851])]

noncomputable def quantity : ℝ :=
  (molecule 23 12 nuclei).groundValue (mean (pairSum fun r => 1 / r))

def Claim (bound : ℝ) : Prop :=
  bound ≤ quantity
```

## Numerical facts

These assertions were checked in ball arithmetic. The proof assumes them, as the proposition `Facts` about exact real numbers, with their definitions in the namespace `Numerics`. A body of `...` stands for an array in the certificate.

```python
# Left out here: 75 repetitive lines, which define qm_gauss_derivative, qm_gauss_coefficient, qm_boys_down, qm_hermite_coulomb, qm_expansion, qm_product, qm_overlap, qm_slopes, qm_triple, ex, cz, an and more.

def GG(p:Nat,q:Nat,r:Nat,s:Nat)->Real:
    a=ex(p)+ex(q)
    b=ex(r)+ex(s)
    return 2*pi**2*sqrt(pi/(a+b))/(a*b)*sum(EE(p,q,0,t)*sum(EE(p,q,1,u)*sum(EE(p,q,2,v)*sum(EE(r,s,0,x)*sum(EE(r,s,1,y)*sum(EE(r,s,2,z)*((-1)**(x+y+z)*qm_hermite_coulomb(a*b/(a+b),t+x,u+y,v+z,PC(p,q,0)-PC(r,s,0),PC(p,q,1)-PC(r,s,1),PC(p,q,2)-PC(r,s,2))) for z in range(an(r,2)+an(s,2)+1)) for y in range(an(r,1)+an(s,1)+1)) for x in range(an(r,0)+an(s,0)+1)) for v in range(an(p,2)+an(q,2)+1)) for u in range(an(p,1)+an(q,1)+1)) for t in range(an(p,0)+an(q,0)+1))
@table(12,12)
def WW(i:Nat,j:Nat)->Real: return sum(C0(j,p)*sum(SS(p,q)*C0(i,q) for q in range(53)) for p in range(53))-sum(WW(k,j)*WW(k,i)/WW(k,k) for k in range(i))
@table(12,53)
def UU(i:Nat,p:Nat)->Real: return (C0(i,p)-sum(WW(k,i)/sqrt(WW(k,k))*UU(k,p) for k in range(i)))/sqrt(WW(i,i))
@table(53,53)
def DA(p:Nat,q:Nat)->Real: return sum(UU(i,p)*UU(i,q) for i in range(12))
@table(53,53)
def DB(p:Nat,q:Nat)->Real: return sum(UU(i,p)*UU(i,q) for i in range(11))
E1=sum((DA(p,q)+DB(p,q))*(KK(p,q)+(-15*NN(p,q,-0.987)-8*NN(p,q,1.851))) for p in range(53) for q in range(53))
E2=sum(((DA(p,q)+DB(p,q))*(DA(r,s)+DB(r,s))-DA(p,s)*DA(q,r)-DB(p,s)*DB(q,r))*GG(p,q,r,s) for p in range(53) for q in range(53) for r in range(53) for s in range(53))
assert all(0<ex(p) for p in range(53)) and all(0<WW(i,i) for i in range(12)) and show(E1+E2/2)< -457.7161

kk=1.90020647
bb=-1.17929521
ZA=15.03333166
ZB=8.07454158
ee=18.77948195
def pp(z:Real)->Real: return 1-1/(1+exp(kk*z+bb)**2)
def tt(n:Real,d:Real)->Real: return max(0,1.000001*n/max(d,0.000000001))
def cell(l:Real,h:Real,a:Real,b:Real)->Real: return max(max(15-ZA*(1-h)-tt(15-ZA*(1-h),a)*a,8-ZB*l-tt(8-ZB*l,b)*b),tt(15-ZA*(1-h),a)+tt(8-ZB*l,b)+kk**2/2*(h*(1-l))+ZA**2/18*(1-l)+ZB**2/8*h-ee)
def zz(i:Nat)->Real: return -0.987+0.00001*i
assert cell(0,pp(zz(0)),0,2.838)<0 and cell(pp(zz(283800)),1,2.838,0)<0 and all(cell(pp(zz(i)),pp(zz(i+1)),zz(i)+0.987,1.851-zz(i+1))<0 for i in range(283800))
```

The certificate's arrays, by value or by size: ex: 53; cz: 53; an: 53 × 4; C0: 12 × 53.

The calls to `show` printed:

```text
[-457.7161300758314990304434 +/- 2.11e-23]
```

## Proof

Comments that start with `-->` or `/->` are Lean's own output: what is new in the first goal and its hypotheses before the next tactic, apart from very long entries. In them, … is a subterm that hasn't changed since that goal or hypothesis was last shown.

```lean
-- Left out here: 1339 repetitive declarations (Config, unit, unitOf, …, Facts).
section
section
open QM Numerics Finset
noncomputable def cen (p:ℕ):Space := .toLp 2 fun k=>ce p k
noncomputable def bas (p:ℕ) := gto (ex p) (cen p) (fun k=>an p k)
theorem upp (H:U.Facts):(molecule 23 12 nuclei).groundEnergy<nuclearRepulsion nuclei-457.7161 := by
  have h:=H.1.1; have w:=H.1.2.1; have e:=H.1.2.2
  --> h : ∀ p < 53, 0 < ex p;  w : ∀ i < 12, 0 < WW i i;  e : E1 + E2 / 2 < -457.7161
  have t:∀p<53,Trial (bas p):=fun p hp=>by have:=h p hp;unfold bas;/-> p : ℕ;  hp : p < 53;  this : 0 < ex p  ⊢ Trial (gto (ex p) (cen p) fun k => an p ↑k) -/ fun_prop
  have a {p q} (hp:p∈range 53) (hq:q∈range 53):0<ex p+ex q:=add_pos (h p (mem_range.1 hp)) (h q (mem_range.1 hq))
  have o:Orbitals 12 (combine 53 bas UU):=orbitals_of_gramSchmidt t SS C0 WW
    (fun p hp q hq=>by unfold bas;rw [gto_overlap (add_pos (h p hp) (h q hq)),Fin.prod_univ_three];/-> p : ℕ;  hp : p < 53;  q : ℕ;  hq : q < 53  ⊢ qm_overlap (ex p) ((cen p).ofLp 0) (an p ↑0) (ex q) ((cen q).ofLp 0) (an q ↑0) * qm_overlap (ex p) ((cen p).ofLp 1) (an p ↑1) (ex q) ((cen q).ofLp 1) (an q ↑1) * qm_overlap (ex p) ((cen p).ofLp 2) (an p ↑2) (ex q) ((cen q).ofLp 2) (an q ↑2) = SS p q -/ rfl)
    (fun j _ i _=>by rw [WW];try simp only [←Finset.sum_attach (range i)] <;> rfl) (fun i p=>by rw [UU]) w
  have o':Orbitals 11 (combine 53 bas UU):=⟨fun i _=>o.1 i (by omega),fun i _ j _=>o.2 i (by omega) j (by omega)⟩
  obtain ⟨x,y,z⟩:=occupy_spec (N:=23) o o' rfl
  --> x : Trial (occupy 23 12 (combine 53 bas UU) (combine 53 bas UU))
  --> y : Pauli 12 (occupy 23 12 (combine 53 bas UU) (combine 53 bas UU))
  --> z : ∫ (x : Config 23), occupy 23 12 (combine 53 bas UU) (combine 53 bas UU) x ^ 2 = 1
  refine (regular_molecule _ _ _).groundEnergy_lt (Smoothable.admits (smoothable_pauli 12) x y) ?_
  --> ⊢ (molecule 23 12 nuclei).energy (occupy 23 12 (combine 53 bas UU) (combine 53 bas UU)) < (nuclearRepulsion nuclei - 457.7161) * ∫ (x : Config 23), occupy 23 12 (combine 53 bas UU) (combine 53 bas UU) x ^ 2
  rw [z,←form_self,(elements_molecule 23 12 nuclei).density (P:=DA) (Q:=DB) t o o' rfl (fun _ _=>rfl) (fun _ _=>rfl)]
  --> ⊢ nuclearRepulsion nuclei + ∑ p ∈ range 53, ∑ q ∈ range 53, (DA p q + DB p q) * form₁ (fun y => -(List.map (fun n => n.1 / ‖y - n.2‖) nuclei).sum) (bas p) (bas q) + (∑ p ∈ range 53, ∑ q ∈ range 53, ∑ r ∈ range 53, ∑ s ∈ range 53, ((DA p q + DB p q) * (DA r s + DB r s) - DA p s * DA q r - DB p s * DB q r) * ∫ (y : Space) (z : Space), (bas p * bas q) y * (bas r * bas s) z / ‖y - z‖) / 2 < … * 1
  refine lt_of_eq_of_lt (b:=nuclearRepulsion nuclei+E1+E2/2) ?_ (by linarith)
  --> ⊢ … = nuclearRepulsion nuclei + E1 + E2 / 2
  refine congrArg₂ (fun a b:ℝ=>nuclearRepulsion nuclei+a+b/2) ?_ ?_
  --> ⊢ ∑ p ∈ range 53, ∑ q ∈ range 53, (DA p q + DB p q) * form₁ (fun y => -(List.map (fun n => n.1 / ‖y - n.2‖) nuclei).sum) (bas p) (bas q) = E1
  · refine sum_congr rfl fun p hp=>sum_congr rfl fun q hq=>congrArg _ ?_
    --> p : ℕ;  hp : p ∈ range 53;  q : ℕ;  hq : q ∈ range 53
    --> ⊢ … = KK p q + (-15 * NN p q (-0.987) - 8 * NN p q 1.851)
    have tp:=t p (mem_range.1 hp)
    --> tp : Trial (bas p)
    have tq:=t q (mem_range.1 hq)
    --> tq : Trial (bas q)
    have n (z:ℝ):NN p q z=∫x,1/‖x-!₂[0,0,z]‖*(bas p x*bas q x):=by
      unfold bas;rw [gto_coulomb (a hp hq)];simp only [hermiteCoulomb_eq];/-> ⊢ NN p q z = 2 * Real.pi / (ex p + ex q) * hermiteSum (ex p) (cen p) (fun k => an p ↑k) (ex q) (cen q) (fun k => an q ↑k) fun t => qm_hermite_coulomb (ex p + ex q) (t 0) (t 1) (t 2) ((productCentre (ex p) (cen p) (ex q) (cen q) - !₂[0, 0, z]).ofLp 0) ((productCentre (ex p) (cen p) (ex q) (cen q) - !₂[0, 0, z]).ofLp 1) ((productCentre (ex p) (cen p) (ex q) (cen q) - !₂[0, 0, z]).ofLp 2) -/ rfl
    simp only [nuclei,List.map,List.sum_cons,List.sum_nil]
    --> ⊢ form₁ (fun y => -(15 / ‖y - !₂[0, 0, -0.987]‖ + (8 / ‖y - !₂[0, 0, 1.851]‖ + 0))) (bas p) (bas q) = …
    rw [form₁_eq (by fun_prop) tp tq]
    --> ⊢ ∑ k, (∫ (x : Space), pd (unit k) (bas p) x * pd (unit k) (bas q) x) / 2 + ∫ (x : Space), -(15 / ‖x - !₂[0, 0, -0.987]‖ + (8 / ‖x - !₂[0, 0, 1.851]‖ + 0)) * (bas p x * bas q x) = …
    refine congrArg₂ _ ?_ ?_
    --> ⊢ ∑ k, (∫ (x : Space), pd (unit k) (bas p) x * pd (unit k) (bas q) x) / 2 = KK p q
    · simp only [bas,gto_slopes (a hp hq),Fin.sum_univ_three,Fin.prod_univ_three];rfl
    --> ⊢ … = -15 * NN p q (-0.987) - 8 * NN p q 1.851
    · rw [n,n,←integral_const_mul,←integral_const_mul,←integral_sub (by fun_prop) (by fun_prop)]
      --> ⊢ … = ∫ (a : WithLp 2 (Fin 3 → ℝ)), -15 * (1 / ‖a - !₂[0, 0, -0.987]‖ * (bas p a * bas q a)) - 8 * (1 / ‖a - !₂[0, 0, 1.851]‖ * (bas p a * bas q a))
      congr 1;ext x;/-> x : Space  ⊢ … = -15 * (1 / ‖x - !₂[0, 0, -0.987]‖ * (bas p x * bas q x)) - 8 * (1 / ‖x - !₂[0, 0, 1.851]‖ * (bas p x * bas q x)) -/ ring
  --> ⊢ ∑ p ∈ range 53, … = E2
  · refine sum_congr rfl fun p hp=>sum_congr rfl fun q hq=>sum_congr rfl fun r hr=>sum_congr rfl fun s hs=>congrArg _ ?_
    --> p : ℕ;  hp : p ∈ range 53;  q : ℕ;  hq : q ∈ range 53;  r : ℕ;  hr : r ∈ range 53;  s : ℕ
    --> hs : s ∈ range 53
    --> ⊢ ∫ (y : Space) (z : Space), (bas p * bas q) y * (bas r * bas s) z / ‖y - z‖ = GG p q r s
    simp only [bas,Pi.mul_apply]
    --> ⊢ ∫ (y : Space) (z : Space), gto (ex p) (cen p) (fun k => an p ↑k) y * gto (ex q) (cen q) (fun k => an q ↑k) y * (gto (ex r) (cen r) (fun k => an r ↑k) z * gto (ex s) (cen s) (fun k => an s ↑k) z) / ‖y - z‖ = GG p q r s
    rw [gto_repulsion (a hp hq) (a hr hs)];simp only [hermiteCoulomb_eq];rfl
end
end

-- Module L
def L.Facts : Prop :=
  (((Numerics.«cell» (0 : ℝ) (Numerics.«pp» (Numerics.«zz» (0 : ℕ))) (0 : ℝ) (2.838 : ℝ)) < (0 : ℝ)) ∧ (((Numerics.«cell» (Numerics.«pp» (Numerics.«zz» (283800 : ℕ))) (1 : ℝ) (2.838 : ℝ) (0 : ℝ)) < (0 : ℝ)) ∧ (∀ «i» : ℕ, «i» < (283800 : ℕ) → ((Numerics.«cell» (Numerics.«pp» (Numerics.«zz» «i»)) (Numerics.«pp» (Numerics.«zz» («i» + (1 : ℕ)))) ((Numerics.«zz» «i») + (0.987 : ℝ)) ((1.851 : ℝ) - (Numerics.«zz» («i» + (1 : ℕ))))) < (0 : ℝ))))) ∧
  True
section
noncomputable section
open QM Numerics
def Ok (p r s:ℝ):Prop := (15-ZA*(1-p))/r+(8-ZB*p)/s+kk^2/2*(p*(1-p))+ZA^2/18*(1-p)+ZB^2/8*p≤ee
lemma cel {l h a b p r s:ℝ} (c:cell l h a b<0) (o:0≤p ∧ p≤1 ∧ 0<r ∧ 0 < s) (h1:l≤p) (h2:p≤h) (h3:a≤r) (h4:b≤ s):Ok p r s:=by
  obtain ⟨p0,p1,r0,s0⟩:=o
  --> p0 : 0 ≤ p;  p1 : p ≤ 1;  r0 : 0 < r;  s0 : 0 < s
  simp only [cell,max_lt_iff] at c
  --> c : (15 - ZA * (1 - h) - tt (15 - ZA * (1 - h)) a * a < 0 ∧ 8 - ZB * l - tt (8 - ZB * l) b * b < 0) ∧ tt (15 - ZA * (1 - h)) a + tt (8 - ZB * l) b + kk ^ 2 / 2 * (h * (1 - l)) + ZA ^ 2 / 18 * (1 - l) + ZB ^ 2 / 8 * h - ee < 0
  have k {n m d r:ℝ} (x:n-tt n d*d<0) (y:d≤r) (z:0<r) (w:m≤n):m/r≤tt n d:=by
    have:0≤tt n d:=le_max_left _ _
    rw [div_le_iff₀ z];/-> ⊢ m ≤ tt n d * r -/ nlinarith
  have x:=k (m:=15-ZA*(1-p)) c.1.1 h3 r0 (by unfold ZA;/-> ⊢ 15 - 15.03333166 * (1 - p) ≤ 15 - 15.03333166 * (1 - h) -/ linarith)
  --> x : (15 - ZA * (1 - p)) / r ≤ tt (15 - ZA * (1 - h)) a
  have y:=k (m:=8-ZB*p) c.1.2 h4 s0 (by unfold ZB;/-> ⊢ 8 - 8.07454158 * p ≤ 8 - 8.07454158 * l -/ linarith)
  --> y : (8 - ZB * p) / s ≤ tt (8 - ZB * l) b
  have z:p*(1-p)≤h*(1-l):=by apply mul_le_mul <;> linarith
  have:=c.2
  --> this : tt (15 - ZA * (1 - h)) a + tt (8 - ZB * l) b + kk ^ 2 / 2 * (h * (1 - l)) + ZA ^ 2 / 18 * (1 - l) + ZB ^ 2 / 8 * h - ee < 0
  unfold Ok ZA ZB kk at *
  --> c : (15 - 15.03333166 * (1 - h) - tt (15 - 15.03333166 * (1 - h)) a * a < 0 ∧ 8 - 8.07454158 * l - tt (8 - 8.07454158 * l) b * b < 0) ∧ tt (15 - 15.03333166 * (1 - h)) a + tt (8 - 8.07454158 * l) b + 1.90020647 ^ 2 / 2 * (h * (1 - l)) + 15.03333166 ^ 2 / 18 * (1 - l) + 8.07454158 ^ 2 / 8 * h - ee < 0
  --> x : (15 - 15.03333166 * (1 - p)) / r ≤ tt (15 - 15.03333166 * (1 - h)) a
  --> y : (8 - 8.07454158 * p) / s ≤ tt (8 - 8.07454158 * l) b
  --> this : tt (15 - 15.03333166 * (1 - h)) a + tt (8 - 8.07454158 * l) b + 1.90020647 ^ 2 / 2 * (h * (1 - l)) + 15.03333166 ^ 2 / 18 * (1 - l) + 8.07454158 ^ 2 / 8 * h - ee < 0
  --> ⊢ (15 - 15.03333166 * (1 - p)) / r + (8 - 8.07454158 * p) / s + 1.90020647 ^ 2 / 2 * (p * (1 - p)) + 15.03333166 ^ 2 / 18 * (1 - p) + 8.07454158 ^ 2 / 8 * p ≤ ee
  linarith
lemma allok (h:L.Facts) {z r s:ℝ} (r0:0<r) (s0:0 < s) (a:|z- -0.987|≤r) (b:|z-1.851|≤ s):Ok (pp z) r s:=by
  obtain ⟨x,y,w⟩:=h.1
  --> x : cell 0 (pp (zz 0)) 0 2.838 < 0;  y : cell (pp (zz 283800)) 1 2.838 0 < 0
  --> w : ∀ i < 283800, cell (pp (zz i)) (pp (zz (i + 1))) (zz i + 0.987) (1.851 - zz (i + 1)) < 0
  rw [abs_le] at a b
  --> a : -r ≤ z - -0.987 ∧ z - -0.987 ≤ r;  b : -s ≤ z - 1.851 ∧ z - 1.851 ≤ s
  have m:Monotone pp:=fun a b h=>by unfold pp kk;/-> a b : ℝ;  h : a ≤ b  ⊢ 1 - 1 / (1 + Real.exp (1.90020647 * a + bb) ^ 2) ≤ 1 - 1 / (1 + Real.exp (1.90020647 * b + bb) ^ 2) -/ gcongr
  have o:0≤pp z ∧ pp z≤1 ∧ 0<r ∧ 0 < s:=⟨sub_nonneg.2 (div_le_one_of_le₀ (le_add_of_nonneg_right (sq_nonneg _)) (by positivity)),sub_le_self _ (by positivity),r0,s0⟩
  have k (i:ℕ):i≤283800→z≤zz i→Ok (pp z) r s:=by
    induction i with
    --> ⊢ 0 ≤ 283800 → z ≤ zz 0 → Ok (pp z) r s
    | zero=>exact fun _ h=>cel x o o.1 (m h) r0.le (by norm_num [zz] at h;/-> x✝ : 0 ≤ 283800;  h : z ≤ -(987 / 1000)  ⊢ 2.838 ≤ s -/ linarith)
    | succ i ih=>
      --> ih : i ≤ 283800 → z ≤ zz i → Ok (pp z) r s  ⊢ i + 1 ≤ 283800 → z ≤ zz (i + 1) → Ok (pp z) r s
      intro hi h
      --> hi : i + 1 ≤ 283800;  h : z ≤ zz (i + 1)
      rcases le_total z (zz i) with g|g
      --> g : z ≤ zz i
      · exact ih (by omega) g
      --> g : zz i ≤ z
      · exact cel (w i (by omega)) o (m g) (m h) (by linarith) (by linarith)
  rcases le_total z (zz 283800) with g|g
  --> g : z ≤ zz 283800
  · exact k _ le_rfl g
  --> g : zz 283800 ≤ z
  · exact cel y o (m g) o.2.1 (by norm_num [zz] at g;linarith) s0.le
def th (x:Space):=Real.arctan (Real.exp (kk*x 2+bb))
@[fun_prop] lemma ths:ContDiff ℝ (⊤:ℕ∞) th:=Real.contDiff_arctan.comp (by fun_prop)
def nA:Space:=!₂[0,0,-0.987]
def nB:Space:=!₂[0,0,1.851]
def vv (x:Space):ℝ:= -(15/‖x-nA‖+8/‖x-nB‖)
@[fun_prop] lemma vw:Weight vv:=by unfold vv;fun_prop
lemma gr {u:Space→ℝ} (hu:Test u) (x):gradSq (fun x=>Real.cos (th x)*u x) x+gradSq (fun x=>Real.sin (th x)*u x) x=gradSq u x+kk^2*(pp (x 2)*(1-pp (x 2)))*u x^2:=by
  have d:=(hu.smooth.differentiable (by simp) x).hasFDerivAt
  --> d : HasFDerivAt u (fderiv ℝ u x) x
  have t:=(ths.differentiable (by simp) x).hasFDerivAt
  --> t : HasFDerivAt th (fderiv ℝ th x) x
  have k (v):pd v (fun x=>Real.cos (th x)*u x) x^2+pd v (fun x=>Real.sin (th x)*u x) x^2=pd v u x^2+pd v th x^2*u x^2:=by
    unfold pd
    --> ⊢ (fderiv ℝ (fun x => Real.cos (th x) * u x) x) v ^ 2 + (fderiv ℝ (fun x => Real.sin (th x) * u x) x) v ^ 2 = (fderiv ℝ u x) v ^ 2 + (fderiv ℝ th x) v ^ 2 * u x ^ 2
    rw [(t.cos.fun_mul d).fderiv,(t.sin.fun_mul d).fderiv]
    --> ⊢ (Real.cos (th x) • fderiv ℝ u x + u x • -Real.sin (th x) • fderiv ℝ th x) v ^ 2 + (Real.sin (th x) • fderiv ℝ u x + u x • Real.cos (th x) • fderiv ℝ th x) v ^ 2 = …
    simp
    --> ⊢ (Real.cos (th x) * (fderiv ℝ u x) v + -(u x * (Real.sin (th x) * (fderiv ℝ th x) v))) ^ 2 + (Real.sin (th x) * (fderiv ℝ u x) v + u x * (Real.cos (th x) * (fderiv ℝ th x) v)) ^ 2 = …
    linear_combination (fderiv ℝ u x v^2+fderiv ℝ th x v^2*u x^2)*Real.sin_sq_add_cos_sq (th x)
  have e:HasFDerivAt th _ x:=((((EuclideanSpace.proj (2:Fin 3):Space→L[ℝ]ℝ).hasFDerivAt (x:=x)).const_mul kk).add_const bb).exp.arctan
  --> e : HasFDerivAt th ((1 / (1 + Real.exp (kk * (EuclideanSpace.proj 2) x + bb) ^ 2)) • Real.exp (kk * (EuclideanSpace.proj 2) x + bb) • kk • EuclideanSpace.proj 2) x
  unfold gradSq
  --> ⊢ ∑ k, pd (unit k) (fun x => Real.cos (th x) * u x) x ^ 2 + ∑ k, pd (unit k) (fun x => Real.sin (th x) * u x) x ^ 2 = ∑ k, pd (unit k) u x ^ 2 + …
  rw [←Finset.sum_add_distrib];simp only [k];rw [Finset.sum_add_distrib]
  --> ⊢ ∑ x_1, pd (unit x_1) u x ^ 2 + ∑ x_1, pd (unit x_1) th x ^ 2 * u x ^ 2 = …
  congr 1
  --> ⊢ ∑ x_1, pd (unit x_1) th x ^ 2 * u x ^ 2 = kk ^ 2 * (pp (x.ofLp 2) * (1 - pp (x.ofLp 2))) * u x ^ 2
  simp [pd,e.fderiv,Fin.sum_univ_three,unit,pp,-mul_eq_mul_right_iff]
  --> ⊢ ((1 + Real.exp (kk * x.ofLp 2 + bb) ^ 2)⁻¹ * (Real.exp (kk * x.ofLp 2 + bb) * kk)) ^ 2 * u x ^ 2 = kk ^ 2 * ((1 - (1 + Real.exp (kk * x.ofLp 2 + bb) ^ 2)⁻¹) * (1 + Real.exp (kk * x.ofLp 2 + bb) ^ 2)⁻¹) * u x ^ 2
  field_simp
  --> ⊢ kk ^ 2 * Real.exp (kk * x.ofLp 2 + bb) ^ 2 * u x ^ 2 = kk ^ 2 * u x ^ 2 * (1 + Real.exp (kk * x.ofLp 2 + bb) ^ 2 - 1)
  ring
lemma loc (h:L.Facts) {u:Space→ℝ} (hu:Test u) {f g:Space→ℝ} (hf:Test f) (hg:Test g) (ef:f=fun x=>Real.cos (th x)*u x) (eg:g=fun x=>Real.sin (th x)*u x):
  form₁ (fun x=> -ZA/‖x-nA‖) f f+form₁ (fun x=> -ZB/‖x-nB‖) g g+ZA^2/18*(∫x,f x^2)+ZB^2/8*(∫x,g x^2)≤form₁ vv u u+ee*∫x,u x^2:=by
  simp only [form₁,←integral_const_mul]
  --> ⊢ (((∫ (x : Space), ∑ k, pd (unit k) f x * pd (unit k) f x / 2 + -ZA / ‖x - nA‖ * (f x * f x)) + ∫ (x : Space), ∑ k, pd (unit k) g x * pd (unit k) g x / 2 + -ZB / ‖x - nB‖ * (g x * g x)) + ∫ (a : Space), ZA ^ 2 / 18 * f a ^ 2) + ∫ (a : Space), ZB ^ 2 / 8 * g a ^ 2 ≤ (∫ (x : Space), ∑ k, pd (unit k) u x * pd (unit k) u x / 2 + vv x * (u x * u x)) + ∫ (a : Space), ee * u a ^ 2
  rw [←integral_add,←integral_add,←integral_add,←integral_add]
  --> ⊢ ∫ (a : Space), ∑ k, pd (unit k) f a * pd (unit k) f a / 2 + -ZA / ‖a - nA‖ * (f a * f a) + (∑ k, pd (unit k) g a * pd (unit k) g a / 2 + -ZB / ‖a - nB‖ * (g a * g a)) + ZA ^ 2 / 18 * f a ^ 2 + ZB ^ 2 / 8 * g a ^ 2 ≤ ∫ (a : Space), ∑ k, pd (unit k) u a * pd (unit k) u a / 2 + vv a * (u a * u a) + ee * u a ^ 2
  apply integral_mono_ae
  --> ⊢ Integrable (fun x => ∑ k, pd (unit k) f x * pd (unit k) f x / 2 + -ZA / ‖x - nA‖ * (f x * f x) + (∑ k, pd (unit k) g x * pd (unit k) g x / 2 + -ZB / ‖x - nB‖ * (g x * g x)) + ZA ^ 2 / 18 * f x ^ 2 + ZB ^ 2 / 8 * g x ^ 2) volume
  any_goals fun_prop
  --> ⊢ (fun x => ∑ k, pd (unit k) f x * pd (unit k) f x / 2 + -ZA / ‖x - nA‖ * (f x * f x) + (∑ k, pd (unit k) g x * pd (unit k) g x / 2 + -ZB / ‖x - nB‖ * (g x * g x)) + ZA ^ 2 / 18 * f x ^ 2 + ZB ^ 2 / 8 * g x ^ 2) ≤ᵐ[volume] fun x => ∑ k, pd (unit k) u x * pd (unit k) u x / 2 + vv x * (u x * u x) + ee * u x ^ 2
  filter_upwards [volume.ae_ne nA,volume.ae_ne nB] with x a b
  --> x : Space;  a : x ≠ nA;  b : x ≠ nB
  --> ⊢ ∑ k, pd (unit k) f x * pd (unit k) f x / 2 + -ZA / ‖x - nA‖ * (f x * f x) + (∑ k, pd (unit k) g x * pd (unit k) g x / 2 + -ZB / ‖x - nB‖ * (g x * g x)) + ZA ^ 2 / 18 * f x ^ 2 + ZB ^ 2 / 8 * g x ^ 2 ≤ ∑ k, pd (unit k) u x * pd (unit k) u x / 2 + vv x * (u x * u x) + ee * u x ^ 2
  have o:=allok h (z:=x 2) (norm_sub_pos_iff.2 a) (norm_sub_pos_iff.2 b) (PiLp.norm_apply_le (x-nA) 2) (PiLp.norm_apply_le (x-nB) 2)
  --> o : Ok (pp (x.ofLp 2)) ‖x - nA‖ ‖x - nB‖
  have k:=gr hu x
  --> k : gradSq (fun x => Real.cos (th x) * u x) x + gradSq (fun x => Real.sin (th x) * u x) x = gradSq u x + kk ^ 2 * (pp (x.ofLp 2) * (1 - pp (x.ofLp 2))) * u x ^ 2
  rw [←ef,←eg] at k
  --> k : gradSq f x + gradSq g x = gradSq u x + kk ^ 2 * (pp (x.ofLp 2) * (1 - pp (x.ofLp 2))) * u x ^ 2
  have c:Real.cos (th x)^2=1-pp (x 2):=by simp [th,pp,Real.cos_sq_arctan]
  have p:f x^2=(1-pp (x 2))*u x^2:=by simp only [ef,mul_pow,c]
  have q:g x^2=pp (x 2)*u x^2:=by simp only [eg,mul_pow,Real.sin_sq,c];/-> ⊢ (1 - (1 - pp (x.ofLp 2))) * u x ^ 2 = pp (x.ofLp 2) * u x ^ 2 -/ ring
  simp only [gradSq,Fin.sum_univ_three,←sq,p,q,vv] at k ⊢
  --> k : pd (unit 0) f x ^ 2 + pd (unit 1) f x ^ 2 + pd (unit 2) f x ^ 2 + (pd (unit 0) g x ^ 2 + pd (unit 1) g x ^ 2 + pd (unit 2) g x ^ 2) = pd (unit 0) u x ^ 2 + pd (unit 1) u x ^ 2 + pd (unit 2) u x ^ 2 + …
  --> ⊢ (long)
  have:=mul_le_mul_of_nonneg_right o (sq_nonneg (u x))
  --> this : ((15 - ZA * (1 - pp (x.ofLp 2))) / ‖x - nA‖ + (8 - ZB * pp (x.ofLp 2)) / ‖x - nB‖ + kk ^ 2 / 2 * (pp (x.ofLp 2) * (1 - pp (x.ofLp 2))) + ZA ^ 2 / 18 * (1 - pp (x.ofLp 2)) + ZB ^ 2 / 8 * pp (x.ofLp 2)) * u x ^ 2 ≤ ee * u x ^ 2
  --> ⊢ (long)
  linear_combination this+k/2
def wt (Z:ℝ) (n:ℕ) (q:ℕ×ℤ×ℕ):=bohrLevel Z n-bohrLevel Z (q.2.2+q.1)
lemma orb {Z n q} (z:0<Z) (h:q∈hydrogenShells n) (c:Space) (f:Space→ℝ) (m:Continuous f) (b:∀x,|f x|≤1):
  Rapid (fun x=>hydrogenState Z q (x-c)*f x) ∧ 0≤wt Z n q ∧ ∫x,(hydrogenState Z q (x-c)*f x)^2≤1:=by
  have r:Rapid fun x=>hydrogenState Z q (x-c):=(trial_hydrogenState z h).rapid.comp (by fun_prop)
  have l (a:ℝ) (x):|a*f x|≤|a|:=by rw [abs_mul];/-> ⊢ |a| * |f x| ≤ |a| -/ exact mul_le_of_le_one_right (abs_nonneg _) (b x)
  have s:Rapid fun x=>hydrogenState Z q (x-c)*f x:=⟨r.1.mul m.measurable,fun n=>(r.2 n).imp fun C H x=>by grw [l];/-> h : q ∈ hydrogenShells n✝;  C : ℝ;  H : ∀ (x : Space), (1 + ‖x‖) ^ n * |hydrogenState Z q (x - c)| ≤ C;  x : Space  ⊢ (1 + ‖x‖) ^ n * |hydrogenState Z q (x - c)| ≤ C -/ exact H x⟩
  refine ⟨s,sub_nonneg.2 (Radial.bohrLevel_strictMono z (Finset.mem_filter.1 h).2.2).le,?_⟩
  --> ⊢ ∫ (x : Space), (hydrogenState Z q (x - c) * f x) ^ 2 ≤ 1
  refine (integral_mono (s.pow 2).integrable (r.pow 2).integrable fun x=>sq_le_sq.2 (l _ x)).trans ?_
  --> ⊢ ∫ (x : Space), hydrogenState Z q (x - c) ^ 2 ≤ 1
  rw [integral_sub_right_eq_self (fun x=>hydrogenState Z q x^2)]
  --> ⊢ ∫ (x : Space), hydrogenState Z q x ^ 2 ∂volume ≤ 1
  simp [sq,hydrogenState_orthonormal z h h]
lemma low (h:L.Facts) {ψ} (s:(molecule 23 12 nuclei).IsState ψ):-(23*ee+ZA^2*13/9+ZB^2*3/4)≤∑i,((∫x,gradSqOf i ψ x)/2+∫x,vv (x i)*ψ x^2):=by
  have a:0<ZA:=by norm_num [ZA]
  have b:0<ZB:=by norm_num [ZB]
  let t:=(hydrogenShells 2).disjSum (hydrogenShells 1)
  let w:=Sum.elim (wt ZA 2) (wt ZB 1)
  let f:=Sum.elim (fun q x=>hydrogenState ZA q (x-nA)*Real.cos (th x)) (fun q x=>hydrogenState ZB q (x-nB)*Real.sin (th x))
  have tc:=ths.continuous
  --> tc : Continuous th
  have o:∀q∈t,Rapid (f q) ∧ 0≤w q ∧ ∫x,f q x^2≤1:=by
    rintro (q|q) H
    --> q : ℕ × ℤ × ℕ;  H : Sum.inl q ∈ t
    --> ⊢ Rapid (f (Sum.inl q)) ∧ 0 ≤ w (Sum.inl q) ∧ ∫ (x : Space), f (Sum.inl q) x ^ 2 ≤ 1
    · exact orb a (Finset.inl_mem_disjSum.1 H) nA _ (by fun_prop) fun x=>Real.abs_cos_le_one (th x)
    --> q : ℕ × ℤ × ℕ;  H : Sum.inr q ∈ t
    --> ⊢ Rapid (f (Sum.inr q)) ∧ 0 ≤ w (Sum.inr q) ∧ ∫ (x : Space), f (Sum.inr q) x ^ 2 ≤ 1
    · exact orb b (Finset.inr_mem_disjSum.1 H) nB _ (by fun_prop) fun x=>Real.abs_sin_le_one (th x)
  have k (n):=filling_squares (e:= -ee) (t:=t) (w:=w) (f:=f) (up:=12) n (by norm_num) s.2.2.1 ⟨s.1,s.2.1⟩ vw (fun q H=>(o q H).1) (fun q H=>(o q H).2.1) (fun u hu=>by
    --> n : ℕ;  u : Space → ℝ;  hu : Test u
    --> ⊢ -ee * ∫ (y : Space), u y ^ 2 ≤ form₁ vv u u + ∑ a ∈ t, w a * (∫ (y : Space), f a y * u y) ^ 2
    have c:=hu.smooth_mul ths.cos
    --> c : Test fun x => Real.cos (th x) * u x
    have d:=hu.smooth_mul ths.sin
    --> d : Test fun x => Real.sin (th x) * u x
    have x:=hydrogen_shells a nA 2 c
    --> x : (bohrLevel ZA 2 * ∫ (x : Space), (Real.cos (th x) * u x) ^ 2) - ∑ q ∈ hydrogenShells 2, (bohrLevel ZA 2 - bohrLevel ZA (q.2.2 + q.1)) * (∫ (x : Space), hydrogenState ZA q (x - nA) * (Real.cos (th x) * u x)) ^ 2 ≤ form₁ (fun x => -ZA / ‖x - nA‖) (fun x => Real.cos (th x) * u x) fun x => Real.cos (th x) * u x
    have y:=hydrogen_shells b nB 1 d
    --> y : (bohrLevel ZB 1 * ∫ (x : Space), (Real.sin (th x) * u x) ^ 2) - ∑ q ∈ hydrogenShells 1, (bohrLevel ZB 1 - bohrLevel ZB (q.2.2 + q.1)) * (∫ (x : Space), hydrogenState ZB q (x - nB) * (Real.sin (th x) * u x)) ^ 2 ≤ form₁ (fun x => -ZB / ‖x - nB‖) (fun x => Real.sin (th x) * u x) fun x => Real.sin (th x) * u x
    have z:=loc h hu c d rfl rfl
    --> z : (((form₁ (fun x => -ZA / ‖x - nA‖) (fun x => Real.cos (th x) * u x) fun x => Real.cos (th x) * u x) + form₁ (fun x => -ZB / ‖x - nB‖) (fun x => Real.sin (th x) * u x) fun x => Real.sin (th x) * u x) + ZA ^ 2 / 18 * ∫ (x : Space), (Real.cos (th x) * u x) ^ 2) + ZB ^ 2 / 8 * ∫ (x : Space), (Real.sin (th x) * u x) ^ 2 ≤ form₁ vv u u + ee * ∫ (x : Space), u x ^ 2
    simp only [t,w,f,Finset.sum_disjSum,Sum.elim_inl,Sum.elim_inr,wt,mul_assoc]
    --> ⊢ -ee * ∫ (y : Space), u y ^ 2 ≤ form₁ vv u u + (∑ x ∈ hydrogenShells 2, (bohrLevel ZA 2 - bohrLevel ZA (x.2.2 + x.1)) * (∫ (y : Space), hydrogenState ZA x (y - nA) * (Real.cos (th y) * u y)) ^ 2 + ∑ x ∈ hydrogenShells 1, (bohrLevel ZB 1 - bohrLevel ZB (x.2.2 + x.1)) * (∫ (y : Space), hydrogenState ZB x (y - nB) * (Real.sin (th y) * u y)) ^ 2)
    rw [show bohrLevel ZA 2= -ZA^2/18 by unfold bohrLevel;ring] at x ⊢
    --> x : (-ZA ^ 2 / 18 * …) - ∑ q ∈ hydrogenShells 2, (-ZA ^ 2 / 18 - bohrLevel ZA (q.2.2 + q.1)) * … ≤ …
    --> ⊢ -ee * ∫ (y : Space), u y ^ 2 ≤ form₁ vv u u + (∑ x ∈ hydrogenShells 2, (-ZA ^ 2 / 18 - bohrLevel ZA (x.2.2 + x.1)) * … + …)
    rw [show bohrLevel ZB 1= -ZB^2/8 by unfold bohrLevel;ring] at y ⊢
    --> y : (-ZB ^ 2 / 8 * …) - ∑ q ∈ hydrogenShells 1, (-ZB ^ 2 / 8 - bohrLevel ZB (q.2.2 + q.1)) * … ≤ …
    --> ⊢ -ee * ∫ (y : Space), u y ^ 2 ≤ form₁ vv u u + (… + ∑ x ∈ hydrogenShells 1, (-ZB ^ 2 / 8 - bohrLevel ZB (x.2.2 + x.1)) * …)
    linarith)
  --> k : ∀ (n : ℕ), (↑(spinCount 23 12 n) * -ee - ∑ a ∈ t, w a * ∫ (y : Space), f a y ^ 2) * ∫ (x : Config 23), ψ x ^ 2 ≤ ∑ i with spin 12 i = n, ((∫ (x : Config 23), gradSqOf i ψ x) / 2 + ∫ (x : Config 23), vv (x i) * ψ x ^ 2)
  have x:=add_spins (k 0) (k 1)
  --> x : ((↑(spinCount 23 12 0) * -ee - ∑ a ∈ t, w a * ∫ (y : Space), f a y ^ 2) * ∫ (x : Config 23), ψ x ^ 2) + (↑(spinCount 23 12 1) * -ee - ∑ a ∈ t, w a * ∫ (y : Space), f a y ^ 2) * ∫ (x : Config 23), ψ x ^ 2 ≤ ∑ i, ((∫ (x : Config 23), gradSqOf i ψ x) / 2 + ∫ (x : Config 23), vv (x i) * ψ x ^ 2)
  have y:=Finset.sum_le_sum fun q H=>mul_le_of_le_one_right (o q H).2.1 (o q H).2.2
  --> y : ∑ i ∈ t, w i * ∫ (x : Space), f i x ^ 2 ≤ ∑ i ∈ t, w i
  have z:∑q∈t,w q=ZA^2*13/18+ZB^2*3/8:=by
    simp only [t,w,Finset.sum_disjSum,sum_hydrogenShells]
    --> ⊢ ∑ l ∈ Finset.range 2, ∑ k ∈ Finset.range (2 * l + 1), ∑ j ∈ Finset.range (2 - l), Sum.elim (wt ZA 2) (wt ZB 1) (Sum.inl (l, ↑k - ↑l, j)) + ∑ l ∈ Finset.range 1, ∑ k ∈ Finset.range (2 * l + 1), ∑ j ∈ Finset.range (1 - l), Sum.elim (wt ZA 2) (wt ZB 1) (Sum.inr (l, ↑k - ↑l, j)) = ZA ^ 2 * 13 / 18 + ZB ^ 2 * 3 / 8
    norm_num [Finset.sum_range_succ,wt,bohrLevel];/-> ⊢ 2 * (-(ZA / 3) ^ 2 / 2) + 3 * (-(ZA / 3) ^ 2 / 2) - (-ZA ^ 2 / 2 + -(ZA / 2) ^ 2 / 2 + 3 * (-(ZA / 2) ^ 2 / 2)) + (-(ZB / 2) ^ 2 / 2 - -ZB ^ 2 / 2) = ZA ^ 2 * 13 / 18 + ZB ^ 2 * 3 / 8 -/ ring
  rw [s.2.2.2,show spinCount 23 12 0=12 from rfl,show spinCount 23 12 1=11 from rfl] at x
  --> x : (↑12 * -ee - …) * 1 + (↑11 * -ee - …) * 1 ≤ …
  push_cast at x
  --> x : (12 * -ee - …) * 1 + (11 * -ee - …) * 1 ≤ …
  linarith
lemma spl {ψ:Config 23→ℝ} (t:Test ψ):(molecule 23 12 nuclei).energy ψ=∑i,((∫x,gradSqOf i ψ x)/2+∫x,vv (x i)*ψ x^2)+mean (pairSum fun r=>1/r) ψ+nuclearRepulsion nuclei*∫x,ψ x^2:=by
  have p (x):(molecule 23 12 nuclei).potential x=∑i,vv (x i)+pairSum (fun r=>1/r) x+nuclearRepulsion nuclei:=by
    simp only [molecule,coulomb,pairSum,←Finset.sum_add_distrib]
    --> ⊢ ∑ i, (∑ j < i, 1 / ‖x i - x j‖ - (List.map (fun n => n.1 / ‖x i - n.2‖) nuclei).sum) + nuclearRepulsion nuclei = ∑ x_1, (vv (x x_1) + ∑ x_2 < x_1, 1 / ‖x x_1 - x x_2‖) + nuclearRepulsion nuclei
    congr 1;refine Finset.sum_congr rfl fun i _=>?_
    --> i : Fin 23;  x✝ : i ∈ Finset.univ
    --> ⊢ ∑ j < i, 1 / ‖x i - x j‖ - … = vv (x i) + ∑ x_1 < i, 1 / ‖x i - x x_1‖
    simp only [nuclei,List.map,List.sum_cons,List.sum_nil,vv,nA,nB];/-> ⊢ ∑ j < i, 1 / ‖x i - x j‖ - (15 / ‖x i - !₂[0, 0, -0.987]‖ + (8 / ‖x i - !₂[0, 0, 1.851]‖ + 0)) = -(15 / ‖x i - !₂[0, 0, -0.987]‖ + 8 / ‖x i - !₂[0, 0, 1.851]‖) + ∑ j < i, 1 / ‖x i - x j‖ -/ ring
  rw [energy_eq (by fun_prop) (by fun_prop)]
  --> ⊢ ∑ i, (∫ (x : Config 23), gradSqOf i ψ x) / (2 * (molecule 23 12 nuclei).mass i) + ∫ (x : Fin 23 → Space), (molecule 23 12 nuclei).potential x * ψ x ^ 2 = …
  simp only [p,add_mul,Finset.sum_mul]
  --> ⊢ … + ∫ (x : Fin 23 → Space), ∑ i, vv (x i) * ψ x ^ 2 + pairSum (fun r => 1 / r) x * ψ x ^ 2 + nuclearRepulsion nuclei * ψ x ^ 2 = …
  rw [integral_add,integral_add,integral_finsetSum,integral_const_mul]
  --> ⊢ … + (((∑ i, ∫ (a : Fin 23 → Space), vv (a i) * ψ a ^ 2) + ∫ (a : Fin 23 → Space), pairSum (fun r => 1 / r) a * ψ a ^ 2) + nuclearRepulsion nuclei * ∫ (a : Fin 23 → Space), ψ a ^ 2) = …
  · simp only [molecule,mean,mul_one,Finset.sum_add_distrib,add_assoc]
  --> ⊢ ∀ i ∈ Finset.univ, Integrable (fun a => vv (a i) * ψ a ^ 2) volume
  all_goals (intros;(try simp only [vv,pairSum]);fun_prop)
end
end

-- Module Main
theorem Facts.U (h : _root_.Facts) : U.Facts :=
  ⟨h.1, trivial⟩
theorem Facts.L (h : _root_.Facts) : L.Facts :=
  ⟨h.2.1, trivial⟩
section
open QM Numerics
theorem main : Facts → Claim (0) ∧ ¬Claim (349.5567) := by
  intro h
  --> h : Facts
  have k:quantity∈Set.Icc 0 (349.5567-0.00001):=by
    apply (regular_molecule _ _ _).groundValue_mem
    --> ⊢ ∀ᶠ (ψ : Config 23 → ℝ) in nearGround (molecule 23 12 nuclei), mean (pairSum fun r => 1 / r) ψ ∈ Set.Icc 0 (349.5567 - 1e-5)
    filter_upwards [nearGround_state (upp h.U)] with ψ ⟨s,e⟩
    --> ψ : Config 23 → ℝ;  s : (molecule 23 12 nuclei).IsState ψ
    --> e : (molecule 23 12 nuclei).energy ψ < nuclearRepulsion nuclei - 457.7161
    refine ⟨integral_nonneg fun x=>by simp only [pairSum,Pi.zero_apply];positivity,?_⟩
    --> ⊢ mean (pairSum fun r => 1 / r) ψ ≤ 349.5567 - 1e-5
    have l:=low h.L s
    --> l : -(23 * ee + ZA ^ 2 * 13 / 9 + ZB ^ 2 * 3 / 4) ≤ ∑ i, ((∫ (x : Config 23), gradSqOf i ψ x) / 2 + ∫ (x : Fin 23 → Space), vv (x i) * ψ x ^ 2)
    rw [spl ⟨s.1,s.2.1⟩,s.2.2.2] at e
    --> e : ∑ i, ((∫ (x : Config 23), gradSqOf i ψ x) / 2 + ∫ (x : Config 23), vv (x i) * ψ x ^ 2) + mean (pairSum fun r => 1 / r) ψ + nuclearRepulsion nuclei * 1 < nuclearRepulsion nuclei - 457.7161
    unfold ee ZA ZB at l
    --> l : -(23 * 18.77948195 + 15.03333166 ^ 2 * 13 / 9 + 8.07454158 ^ 2 * 3 / 4) ≤ …
    linarith
  exact ⟨k.1,fun c=>by unfold Claim at c;/-> c : 349.5567 ≤ quantity  ⊢ False -/ linarith [k.2]⟩
end
```
